# HeN²⁺: fourth level: bounds proved in Lean

## Problem

I want rigorous lower and upper bounds on the fourth lowest energy level, in hartree, of HeN²⁺ with its nuclei 1.8 bohr apart, among states with the symmetry ⁴Σ⁺ (total spin 3/2, orbital angular momentum 0 about the axis, even under reflection in a plane that contains the axis). Each multiplet counts as one level. The Hamiltonian is the nonrelativistic Coulomb one, with fixed point nuclei, and the energy includes their repulsion. The Lean file below gives their positions in bohr.

## Result

The exact value is between -132.0123 and 7.7779.

## The claim in Lean 4

```lean
import Mathlib

open MeasureTheory

abbrev Space := EuclideanSpace ℝ (Fin 3)

/-- `N` quantum particles: their masses, their potential energy, and a condition on their wave function. -/
structure Particles (N : ℕ) where
  mass : Fin N → ℝ
  potential : (Fin N → Space) → ℝ
  Allowed : ((Fin N → Space) → ℝ) → Prop

def Particles.IsState {N : ℕ} (S : Particles N) (ψ : (Fin N → Space) → ℝ) : Prop :=
  ContDiff ℝ (⊤ : ℕ∞) ψ ∧ HasCompactSupport ψ ∧ S.Allowed ψ ∧ ∫ x, ψ x ^ 2 = 1

noncomputable def kinetic {N : ℕ} (mass : Fin N → ℝ) (ψ : (Fin N → Space) → ℝ)
    (x : Fin N → Space) : ℝ :=
  ∑ i, ∑ k, fderiv ℝ ψ x (Pi.single i (EuclideanSpace.single k 1)) ^ 2 / (2 * mass i)

noncomputable def Particles.energy {N : ℕ} (S : Particles N) (ψ : (Fin N → Space) → ℝ) : ℝ :=
  ∫ x, (kinetic S.mass ψ x + S.potential x * ψ x ^ 2)

noncomputable def Particles.groundEnergy {N : ℕ} (S : Particles N) : ℝ :=
  sInf (S.energy '' {ψ | S.IsState ψ})

/-- The Pauli principle for electrons, of which the first `up` have spin up and the rest spin down. -/
def Pauli {N : ℕ} (up : ℕ) (ψ : (Fin N → Space) → ℝ) : Prop :=
  ∀ i j : Fin N, i ≠ j → (i.val < up ↔ j.val < up) → ∀ x, ψ (x ∘ Equiv.swap i j) = -ψ x

/-- The Coulomb energy of electrons at `x`, among nuclei given as (charge, position). -/
noncomputable def coulomb {N : ℕ} (nuclei : List (ℝ × Space)) (x : Fin N → Space) : ℝ :=
  ∑ i, ((∑ j ∈ Finset.Iio i, 1 / ‖x i - x j‖) - (nuclei.map fun n => n.1 / ‖x i - n.2‖).sum)

/-- The Coulomb repulsion of the nuclei, with each pair counted once. -/
noncomputable def nuclearRepulsion : List (ℝ × Space) → ℝ
  | [] => 0
  | n :: rest => (rest.map fun m => n.1 * m.1 / ‖n.2 - m.2‖).sum + nuclearRepulsion rest

/-- `N` electrons, `up` of them with spin up, among fixed nuclei. -/
noncomputable def molecule (N up : ℕ) (nuclei : List (ℝ × Space)) : Particles N where
  mass _ := 1
  potential x := coulomb nuclei x + nuclearRepulsion nuclei
  Allowed := Pauli up

/-- The same particles, with a further condition on their wave function. -/
def Particles.restrict {N : ℕ} (S : Particles N) (P : ((Fin N → Space) → ℝ) → Prop) : Particles N :=
  { S with Allowed := fun ψ => S.Allowed ψ ∧ P ψ }

/-- The same particles, with `V` added to their potential energy. -/
def Particles.perturb {N : ℕ} (S : Particles N) (V : (Fin N → Space) → ℝ) : Particles N :=
  { S with potential := fun x => S.potential x + V x }

/-- The energy levels, by the min-max principle. They are counted from 0, with multiplicity. -/
noncomputable def Particles.level {N : ℕ} (S : Particles N) (k : ℕ) : ℝ :=
  sInf {E | ∃ ψ : Fin (k + 1) → (Fin N → Space) → ℝ, ∀ c : Fin (k + 1) → ℝ, ∑ a, c a ^ 2 = 1 →
    S.IsState (∑ a, c a • ψ a) ∧ S.energy (∑ a, c a • ψ a) ≤ E}

noncomputable def mean {N : ℕ} (f ψ : (Fin N → Space) → ℝ) : ℝ :=
  ∫ x, f x * ψ x ^ 2

/-- The value of `A` in the ground state, or its least value if there are several: the lower limit of
`A ψ` as the energy of `ψ` tends to the lowest. -/
noncomputable def Particles.groundValue {N : ℕ} (S : Particles N) (A : ((Fin N → Space) → ℝ) → ℝ) : ℝ :=
  sSup {a | ∃ ε > 0, ∀ ψ, S.IsState ψ → S.energy ψ ≤ S.groundEnergy + ε → a ≤ A ψ}

/-- Fock's condition that the spin can't be raised. With `Pauli up`, it makes the total spin exactly `up - N / 2`. -/
def PureSpin {N : ℕ} (up : ℕ) (ψ : (Fin N → Space) → ℝ) : Prop :=
  ∀ j : Fin N, up ≤ j.val → ∀ x, ψ x = ∑ i : Fin N with i.val < up, ψ (x ∘ Equiv.swap i j)

/-- Applying `g` to all the positions at once multiplies `ψ` by `s`. -/
def HasSign {N : ℕ} (g : Space → Space) (s : ℝ) (ψ : (Fin N → Space) → ℝ) : Prop :=
  ∀ x, ψ (g ∘ x) = s * ψ x

noncomputable def rotateAboutZ (θ : ℝ) (r : Space) : Space :=
  !₂[Real.cos θ * r 0 - Real.sin θ * r 1, Real.sin θ * r 0 + Real.cos θ * r 1, r 2]

/-- `ψ` combines only the total orbital angular momenta `m` and `-m` about the z axis. -/
def HasAxialMomentum {N : ℕ} (m : ℕ) (ψ : (Fin N → Space) → ℝ) : Prop :=
  ∀ θ x, ψ (rotateAboutZ θ ∘ x) + ψ (rotateAboutZ (-θ) ∘ x) = 2 * Real.cos (m * θ) * ψ x

noncomputable def nuclei : List (ℝ × Space) :=
  [(7, !₂[0, 0, -0.4]), (2, !₂[0, 0, 1.4])]

noncomputable def states : Particles 7 :=
  (molecule 7 5 nuclei).restrict fun ψ =>
    PureSpin 5 ψ ∧
    HasAxialMomentum 0 ψ ∧
    HasSign (fun r => !₂[r 0, -r 1, r 2]) 1 ψ

noncomputable def quantity : ℝ :=
  states.level 3

def Claim (bound : ℝ) : Prop :=
  bound ≤ quantity
```

## Numerical facts

These assertions were checked in ball arithmetic. The proof assumes them, as the proposition `Facts` about exact real numbers, with their definitions in the namespace `Numerics`. A body of `...` stands for an array in the certificate.

```python
t = 1.6201
def c0(k: Nat) -> Real:
    return 0.3656 if k == 7 else 0.9899
def c1(k: Nat) -> Real:
    return 0.2926 if k == 7 else 5.3520
def c2(k: Nat) -> Real:
    return 0.9966 if k == 7 else 0.0001
def c3(k: Nat) -> Real:
    return 3.4642 if k == 7 else 33.2718
def q(k: Nat, r: Real) -> Real:
    return c0(k)+c1(k)*r+c2(k)*r**3+c3(k)*r**7
def d(k: Nat, r: Real) -> Real:
    return c0(k)+2*c1(k)*r+4*c2(k)*r**3+8*c3(k)*r**7
def den(k: Nat, r: Real) -> Real:
    return 1+r*q(k,r)
@table(8,8001)
def ff(k: Nat, i: Nat) -> Real:
    return k/den(k,i/500)
@table(8,8001)
def ll(k: Nat, i: Nat) -> Real:
    return k*(5/16 if i == 8000 else d(k,(real(i)+1)/500)/den(k,i/500)**2/2+q(k,(real(i)+1)/500)/den(k,i/500))
@table(8001)
def ww(i: Nat) -> Real:
    return -t if i == 8000 else max(t-t**2*((real(i)+1)/500),-t)
assert all(i+j < 898 or (ff(7,i)+ff(2,j))**2/2+ll(7,i)+ll(2,j) <= 19.97+6*ww(i) for i in range(8001) for j in range(8001))
```

## Proof

Comments that start with `-->` or `/->` are Lean's own output: what is new in the first goal and its hypotheses before the next tactic, apart from very long entries. In them, … is a subterm that hasn't changed since that goal or hypothesis was last shown.

```lean
noncomputable section
open Numerics Filter Topology
lemma cp (k) : 0≤c0 k ∧ 0≤c1 k ∧ 0≤c2 k ∧ 0≤c3 k := by
  unfold c0 c1 c2 c3; /-> ⊢ (0 ≤ if k = 7 then 0.3656 else 0.9899) ∧ (0 ≤ if k = 7 then 0.2926 else 5.3520) ∧ (0 ≤ if k = 7 then 0.9966 else 1e-4) ∧ 0 ≤ if k = 7 then 3.4642 else 33.2718 -/ split_ifs <;> norm_num
lemma tp : 0<t := by norm_num [t]
lemma ps (k) {r:ℝ} (h:0≤r) : 0≤q k r ∧ 0≤d k r ∧ 0<den k r := by
  obtain ⟨_,_,_,_⟩ := cp k
  --> left✝² : 0 ≤ c0 k;  left✝¹ : 0 ≤ c1 k;  left✝ : 0 ≤ c2 k;  right✝ : 0 ≤ c3 k
  unfold den q d; /-> ⊢ 0 ≤ c0 k + c1 k * r + c2 k * r ^ 3 + c3 k * r ^ 7 ∧ 0 ≤ c0 k + 2 * c1 k * r + 4 * c2 k * r ^ 3 + 8 * c3 k * r ^ 7 ∧ 0 < 1 + r * (c0 k + c1 k * r + c2 k * r ^ 3 + c3 k * r ^ 7) -/ refine ⟨?_,?_,?_⟩ <;> positivity
lemma mo (k) {r s:ℝ} (h:0≤r) (g:r≤ s) : q k r≤q k s ∧ d k r≤d k s ∧ den k r≤den k s := by
  obtain ⟨_,_,_,_⟩ := cp k
  --> left✝² : 0 ≤ c0 k;  left✝¹ : 0 ≤ c1 k;  left✝ : 0 ≤ c2 k;  right✝ : 0 ≤ c3 k
  have := h.trans g
  --> this : 0 ≤ s
  unfold den q d; /-> ⊢ c0 k + c1 k * r + c2 k * r ^ 3 + c3 k * r ^ 7 ≤ c0 k + c1 k * s + c2 k * s ^ 3 + c3 k * s ^ 7 ∧ c0 k + 2 * c1 k * r + 4 * c2 k * r ^ 3 + 8 * c3 k * r ^ 7 ≤ c0 k + 2 * c1 k * s + 4 * c2 k * s ^ 3 + 8 * c3 k * s ^ 7 ∧ 1 + r * (c0 k + c1 k * r + c2 k * r ^ 3 + c3 k * r ^ 7) ≤ 1 + s * (c0 k + c1 k * s + c2 k * s ^ 3 + c3 k * s ^ 7) -/ refine ⟨?_,?_,?_⟩ <;> gcongr
def W (r:ℝ) := max (t-t^2*r) (-t)
lemma Wm {r s} (h:r≤ s) : W s≤W r := by unfold W; /-> ⊢ max (t - t ^ 2 * s) (-t) ≤ max (t - t ^ 2 * r) (-t) -/ gcongr
lemma cell {r:ℝ} (h:0<r) : ∃ i:ℕ, i<8001 ∧ (i<8000 → r≤(i+1)/500) ∧ ww i≤W r ∧ ∀ k:ℕ,
    k/den k r≤ff k i ∧ k/r-(k/den k r)/r+k*(d k r/den k r^2)/2≤ll k i := by
  have e (k:ℕ) : k/r-(k/den k r)/r+k*(d k r/den k r^2)/2=k*(d k r/den k r^2/2+q k r/den k r) := by
    have := (ps k h.le).2.2
    --> this : 0 < den k r
    field_simp; unfold den; /-> ⊢ ↑k * ((1 + r * q k r) * (1 + r * q k r - 1) * 2 + r * d k r) = ↑k * r * (d k r + (1 + r * q k r) * 2 * q k r) -/ ring
  simp only [e]
  --> ⊢ ∃ i < 8001, (i < 8000 → r ≤ (↑i + 1) / 500) ∧ ww i ≤ W r ∧ ∀ (k : ℕ), ↑k / den k r ≤ ff k i ∧ ↑k * (d k r / den k r ^ 2 / 2 + q k r / den k r) ≤ ll k i
  by_cases g:16≤r
  --> g : 16 ≤ r
  · refine ⟨8000,by simp,by simp,by simp [ww,W],fun k=>?_⟩
    --> k : ℕ  ⊢ ↑k / den k r ≤ ff k 8000 ∧ ↑k * (d k r / den k r ^ 2 / 2 + q k r / den k r) ≤ ll k 8000
    obtain ⟨a,b,c⟩ := ps k h.le
    --> a : 0 ≤ q k r;  b : 0 ≤ d k r;  c : 0 < den k r
    constructor
    --> ⊢ ↑k / den k r ≤ ff k 8000
    · exact div_le_div_of_nonneg_left (by positivity) (ps k (by positivity)).2.2 (mo k (by positivity) (by push_cast; linarith)).2.2
    --> ⊢ ↑k * (d k r / den k r ^ 2 / 2 + q k r / den k r) ≤ ll k 8000
    have u : q k r/den k r≤1/16 := by rw [div_le_iff₀ c,den]; /-> ⊢ q k r ≤ 1 / 16 * (1 + r * q k r) -/ nlinarith
    have v : d k r≤8*q k r := by
      obtain ⟨a,b,c,_⟩ := cp k
      --> a : 0 ≤ c0 k;  b : 0 ≤ c1 k;  c : 0 ≤ c2 k;  right✝ : 0 ≤ c3 k
      unfold d q; /-> ⊢ c0 k + 2 * c1 k * r + 4 * c2 k * r ^ 3 + 8 * c3 k * r ^ 7 ≤ 8 * (c0 k + c1 k * r + c2 k * r ^ 3 + c3 k * r ^ 7) -/ nlinarith [mul_nonneg b h.le,mul_nonneg c (pow_pos h 3).le]
    have w : 1≤den k r := by unfold den; /-> ⊢ 1 ≤ 1 + r * q k r -/ nlinarith
    have z : d k r/den k r^2≤8*q k r/den k r := by gcongr; /-> ⊢ den k r ≤ den k r ^ 2 -/ nlinarith
    rw [mul_div_assoc] at z
    --> z : d k r / den k r ^ 2 ≤ 8 * (q k r / den k r)
    simp only [ll,if_true]; gcongr; push_cast; /-> ⊢ d k r / den k r ^ 2 / 2 + q k r / den k r ≤ 5 / 16 -/ linarith
  --> g : ¬16 ≤ r
  have a := Nat.floor_le (show 0≤r*500 by positivity)
  --> a : ↑⌊r * 500⌋₊ ≤ r * 500
  have b := Nat.lt_floor_add_one (r*500)
  --> b : r * 500 < ↑⌊r * 500⌋₊ + 1
  generalize ⌊r*500⌋₊=i at a b
  --> i : ℕ;  a : ↑i ≤ r * 500;  b : r * 500 < ↑i + 1
  have c : i<8000 := by rify; /-> ⊢ ↑i < 8000 -/ linarith
  have l : (i:ℝ)/500≤r := by linarith
  have u : r≤(i+1)/500 := by linarith
  have z : 0≤(i:ℝ)/500 := by positivity
  refine ⟨i,by omega,fun _=>u,?_,fun k=>?_⟩
  --> ⊢ ww i ≤ W r
  · rw [ww,if_neg c.ne]; /-> ⊢ max (t - t ^ 2 * ((↑i + 1) / 500)) (-t) ≤ W r -/ exact Wm u
  --> k : ℕ
  obtain ⟨_,_,_⟩ := ps k z
  --> left✝¹ : 0 ≤ q k (↑i / 500);  left✝ : 0 ≤ d k (↑i / 500);  right✝ : 0 < den k (↑i / 500)
  obtain ⟨_,_,_⟩ := ps k (h.le.trans u)
  --> left✝¹ : 0 ≤ q k ((↑i + 1) / 500);  left✝ : 0 ≤ d k ((↑i + 1) / 500)
  --> right✝ : 0 < den k ((↑i + 1) / 500)
  obtain ⟨_,_,_⟩ := mo k z l
  --> left✝¹ : q k (↑i / 500) ≤ q k r;  left✝ : d k (↑i / 500) ≤ d k r;  right✝ : den k (↑i / 500) ≤ den k r
  obtain ⟨_,_,_⟩ := mo k h.le u
  --> left✝¹ : q k r ≤ q k ((↑i + 1) / 500);  left✝ : d k r ≤ d k ((↑i + 1) / 500)
  --> right✝ : den k r ≤ den k ((↑i + 1) / 500)
  simp only [ff,ll,if_neg c.ne,Nat.cast_ofNat]
  --> ⊢ ↑k / den k r ≤ ↑k / den k (↑i / 500) ∧ … ≤ ↑k * (d k ((↑i + 1) / 500) / den k (↑i / 500) ^ 2 / 2 + q k ((↑i + 1) / 500) / den k (↑i / 500))
  constructor <;> gcongr
def Prof (f g:ℝ→ℝ) := ∀ r,0<r → ContDiffAt ℝ 1 f r ∧ HasDerivAt f (-g r) r ∧ 0≤f r ∧ 0≤g r
lemma pc {z:ℝ} (h:0≤z) : Prof (fun _=>z) (fun _=>0) := fun r _=>⟨contDiffAt_const,by simpa using hasDerivAt_const r z,h,le_rfl⟩
lemma pk (k:ℕ) : Prof (fun r=>k/den k r) (fun r=>k*(d k r/den k r^2)) := by
  intro r h
  --> r : ℝ;  h : 0 < r
  --> ⊢ ContDiffAt ℝ 1 (fun r => ↑k / den k r) r ∧ HasDerivAt (fun r => ↑k / den k r) (-(fun r => ↑k * (d k r / den k r ^ 2)) r) r ∧ 0 ≤ (fun r => ↑k / den k r) r ∧ 0 ≤ (fun r => ↑k * (d k r / den k r ^ 2)) r
  obtain ⟨a,b,c⟩ := ps k h.le
  --> a : 0 ≤ q k r;  b : 0 ≤ d k r;  c : 0 < den k r
  refine ⟨contDiffAt_const.div (by unfold den q; fun_prop) c.ne',?_,by positivity,by positivity⟩
  --> ⊢ HasDerivAt (fun r => ↑k / den k r) (-(fun r => ↑k * (d k r / den k r ^ 2)) r) r
  have I := hasDerivAt_id' r
  --> I : HasDerivAt (fun x => x) 1 r
  have : HasDerivAt (den k) (d k r) r :=
    ((I.fun_mul ((((I.const_mul (c1 k)).const_add (c0 k)).fun_add ((hasDerivAt_pow 3 r).const_mul (c2 k))).fun_add ((hasDerivAt_pow 7 r).const_mul (c3 k)))).const_add 1).congr_deriv (by norm_num [d]; /-> ⊢ c0 k + c1 k * r + c2 k * r ^ 3 + c3 k * r ^ 7 + r * (c1 k + c2 k * (3 * r ^ 2) + c3 k * (7 * r ^ 6)) = c0 k + 2 * c1 k * r + 4 * c2 k * r ^ 3 + 8 * c3 k * r ^ 7 -/ ring)
  exact ((hasDerivAt_const r (k:ℝ)).div this c.ne').congr_deriv (by ring)
abbrev X := Fin 7 → Space
def ee (i:Fin 7) (k:Fin 3) : X := Pi.single i (EuclideanSpace.single k 1)
def D (f:X→ℝ) (i k x) := fderiv ℝ f x (ee i k)
lemma Dc {f} (h:ContDiff ℝ 1 f) (i k) : Continuous (D f i k) := (h.continuous_fderiv (by simp)).clm_apply continuous_const
def T (f:X→ℝ) (i) := ∫ x,∑ k,D f i k x^2/2
def R (e:ℝ) (y:Space) := √(∑ k,y k^2+e)
lemma Rp {e} (h:0<e) (y) : 0<R e y := by unfold R; positivity
lemma R0 (y) : R 0 y=‖y‖ := by simp [R,EuclideanSpace.norm_eq]
lemma Rn {e} (h:0<e) (y) : ‖y‖≤R e y := by rw [←R0]; unfold R; gcongr
lemma Ru {e} (h:0<e) (y:Space) : ∑ k,(y k/R e y)^2≤1 := by
  simp only [div_pow,←Finset.sum_div]
  --> ⊢ (∑ i, y.ofLp i ^ 2) / R e y ^ 2 ≤ 1
  rw [R,Real.sq_sqrt (by positivity),div_le_one (by positivity)]; /-> ⊢ ∑ i, y.ofLp i ^ 2 ≤ ∑ k, y.ofLp k ^ 2 + e -/ linarith
def Co (i) (y:X→Space) := ContDiff ℝ 1 y ∧ (∀ x k (s:ℝ),y (x+s•ee i k)=y x+s•EuclideanSpace.single k 1)
lemma co (i a) : Co i (fun x=>x i-a) := ⟨by fun_prop,by intros; simp [ee]; /-> x✝ : X;  k✝ : Fin 3;  s✝ : ℝ  ⊢ x✝ i + s✝ • EuclideanSpace.single k✝ 1 - a = x✝ i - a + s✝ • EuclideanSpace.single k✝ 1 -/ abel⟩
lemma co2 {i j} (h:j≠i) : Co i (fun x=>x i-x j) := ⟨by fun_prop,by intros; simp [ee,h]; abel⟩
def FF (f:ℝ→ℝ) (e) (y:X→Space) (k:Fin 3) (x) := f (R e (y x))*(y x k/R e (y x))
lemma fld {f g e i y} (p:Prof f g) (h:0<e) (c:Co i y) : (∀ k,ContDiff ℝ 1 (FF f e y k)) ∧
    ∀ x,2*(f (R e (y x))/R e (y x))-g (R e (y x))≤∑ k,D (FF f e y k) i k x := by
  have a (k) : ContDiff ℝ 1 fun x=>y x k := contDiff_euclidean.1 c.1 k
  have b : ContDiff ℝ 1 fun x=>R e (y x) := ((ContDiff.sum fun k _=>(a k).pow 2).add contDiff_const).sqrt (fun x=>by positivity)
  have s (k) : ContDiff ℝ 1 (FF f e y k) := ContDiff.mul (contDiff_iff_contDiffAt.2 fun x=>(p _ (Rp h _)).1.comp x b.contDiffAt) ((a k).div b fun x=>(Rp h _).ne')
  refine ⟨s,fun x=>?_⟩
  --> x : X
  have rp := Rp h (y x)
  --> rp : 0 < R e (y x)
  have u := Ru h (y x)
  --> u : ∑ k, ((y x).ofLp k / R e (y x)) ^ 2 ≤ 1
  set r := R e (y x) with hr
  --> ⊢ 2 * (f r / r) - g r ≤ ∑ k, D (FF f e y k) i k x
  obtain ⟨_,p1,p2,p3⟩ := p r rp
  --> left✝ : ContDiffAt ℝ 1 f r;  p1 : HasDerivAt f (-g r) r;  p2 : 0 ≤ f r;  p3 : 0 ≤ g r
  have E (k) : D (FF f e y k) i k x=f r/r-(g r+f r/r)*(y x k/r)^2 := by
    have A (l) : HasDerivAt (fun s:ℝ=>y (x+s•ee i k) l) (if l=k then 1 else 0) 0 := by
      simp only [c.2]
      --> ⊢ HasDerivAt (fun s => (y x + s • EuclideanSpace.single k 1).ofLp l) (if l = k then 1 else 0) 0
      by_cases z:l=k <;> simp [z,hasDerivAt_const,(hasDerivAt_id' (0:ℝ)).const_add]
    have B : HasDerivAt (fun s:ℝ=>R e (y (x+s•ee i k))) (y x k/r) 0 :=
      (((HasDerivAt.fun_sum (u:=Finset.univ) fun l _=>(A l).fun_pow 2).add_const e).sqrt (by positivity)).congr_deriv (by simp [hr,R]; /-> ⊢ 2 * (y x).ofLp k / (2 * √(∑ x_1, (y x).ofLp x_1 ^ 2 + e)) = (y x).ofLp k / √(∑ x_1, (y x).ofLp x_1 ^ 2 + e) -/ ring)
    have C := (p1.comp_of_eq 0 B (by simp [hr])).fun_mul ((A k).fun_div B (Rp h _).ne')
    --> C : HasDerivAt (fun i_1 => (f ∘ fun s => R e (y (x + s • ee i k))) i_1 * ((y (x + i_1 • ee i k)).ofLp k / R e (y (x + i_1 • ee i k)))) (-g r * ((y x).ofLp k / r) * ((y (x + 0 • ee i k)).ofLp k / R e (y (x + 0 • ee i k))) + (f ∘ fun s => R e (y (x + s • ee i k))) 0 * (((if k = k then 1 else 0) * R e (y (x + 0 • ee i k)) - (y (x + 0 • ee i k)).ofLp k * ((y x).ofLp k / r)) / R e (y (x + 0 • ee i k)) ^ 2)) 0
    refine (HasDerivAt.unique (((s k).differentiable (by simp) x).hasFDerivAt.hasLineDerivAt (ee i k)) C).trans ?_
    --> ⊢ -g r * ((y x).ofLp k / r) * ((y (x + 0 • ee i k)).ofLp k / R e (y (x + 0 • ee i k))) + (f ∘ fun s => R e (y (x + s • ee i k))) 0 * (((if k = k then 1 else 0) * R e (y (x + 0 • ee i k)) - (y (x + 0 • ee i k)).ofLp k * ((y x).ofLp k / r)) / R e (y (x + 0 • ee i k)) ^ 2) = …
    simp [←hr]; field_simp; /-> ⊢ -(g r * (y x).ofLp k ^ 2 * r) + f r * (r ^ 2 - (y x).ofLp k ^ 2) = r ^ 2 * f r - (y x).ofLp k ^ 2 * (g r * r + f r) -/ ring
  simp only [E,Fin.sum_univ_three] at u ⊢
  --> u : ((y x).ofLp 0 / r) ^ 2 + ((y x).ofLp 1 / r) ^ 2 + ((y x).ofLp 2 / r) ^ 2 ≤ 1
  --> ⊢ 2 * (f r / r) - g r ≤ f r / r - (g r + f r / r) * ((y x).ofLp 0 / r) ^ 2 + (f r / r - (g r + f r / r) * ((y x).ofLp 1 / r) ^ 2) + (f r / r - (g r + f r / r) * ((y x).ofLp 2 / r) ^ 2)
  nlinarith [mul_le_mul_of_nonneg_left u (show 0≤g r+f r/r by positivity)]
def Has (f:X→ℝ) (v:ℝ) := Integrable f ∧ ∫ x,f x=v
lemma hs {f:X→ℝ} (h:Integrable f) : Has f (∫ x,f x) := ⟨h,rfl⟩
lemma Has.add {f g a b} (h:Has f a) (k:Has g b) : Has (fun x=>f x+g x) (a+b) := ⟨h.1.add k.1,by rw [integral_add h.1 k.1,h.2,k.2]⟩
lemma Has.mul {f a} (h:Has f a) (c:ℝ) : Has (fun x=>c*f x) (c*a) := ⟨h.1.const_mul c,by rw [integral_const_mul,h.2]⟩
lemma hsum {I:Type} (s:Finset I) {f:I→X→ℝ} {a:I→ℝ} (h:∀ i∈s,Has (f i) (a i)) : Has (fun x=>∑ i∈s,f i x) (∑ i∈s,a i) := …  -- left out, as it's much like another proof
def A : Space := !₂[0,0,-0.4]
def B : Space := !₂[0,0,1.4]
lemma AB : ‖A-B‖=1.8 := by
  rw [←R0,R,Real.sqrt_eq_iff_mul_self_eq_of_pos (by norm_num)]; simp [A,B,Fin.sum_univ_three]; norm_num
def J (n:ℕ) (y:Space) := if ‖y‖=0 then 0 else 1/R (1/(n+1)) y
lemma Jb (n y) : 0≤J n y ∧ J n y≤1/R (1/(n+1)) y := by
  unfold J R; /-> ⊢ (0 ≤ if ‖y‖ = 0 then 0 else 1 / √(∑ k, y.ofLp k ^ 2 + 1 / (↑n + 1))) ∧ (if ‖y‖ = 0 then 0 else 1 / √(∑ k, y.ofLp k ^ 2 + 1 / (↑n + 1))) ≤ 1 / √(∑ k, y.ofLp k ^ 2 + 1 / (↑n + 1)) -/ split_ifs <;> constructor <;> first | rfl | positivity
lemma Jm (n) : Measurable (J n) := Measurable.ite (measurableSet_eq_fun measurable_norm measurable_const) measurable_const (by unfold R; /-> ⊢ Measurable fun x => 1 / √(∑ k, x.ofLp k ^ 2 + 1 / (↑n + 1)) -/ fun_prop)
lemma Jt (y) : Tendsto (J · y) atTop (𝓝 (1/‖y‖)) := by
  unfold J; split_ifs with h
  --> h : ‖y‖ = 0  ⊢ Tendsto (fun x => 0) atTop (𝓝 (1 / ‖y‖))
  · simp [h]
  --> h : ¬‖y‖ = 0  ⊢ Tendsto (fun x => 1 / R (1 / (↑x + 1)) y) atTop (𝓝 (1 / ‖y‖))
  rw [←R0] at h ⊢
  --> h : ¬R 0 y = 0  ⊢ Tendsto (fun x => 1 / R (1 / (↑x + 1)) y) atTop (𝓝 (1 / R 0 y))
  exact tendsto_const_nhds.div (tendsto_one_div_add_atTop_nhds_zero_nat.const_add _).sqrt h
lemma fat {f:ℕ→X→ℝ} {g:X→ℝ} {C} (p:∀ n x,0≤f n x) (l:∀ x,Tendsto (f · x) atTop (𝓝 (g x))) (b:∀ n,Integrable (f n) ∧ ∫ x,f n x≤C) : Integrable g ∧ ∫ x,g x≤C := by
  have m := aestronglyMeasurable_of_tendsto_ae atTop (fun n=>(b n).1.1) (.of_forall l)
  --> m : AEStronglyMeasurable g volume
  have z : 0≤ᵐ[volume] g := .of_forall fun x=>ge_of_tendsto' (l x) (p · x)
  have u := lintegral_liminf_le' (u:=atTop) fun n=>(b n).1.aemeasurable.ennreal_ofReal
  --> u : ∫⁻ (a : X), liminf (fun i => ENNReal.ofReal (f i a)) atTop ∂volume ≤ liminf (fun i => ∫⁻ (a : X), ENNReal.ofReal (f i a) ∂volume) atTop
  simp only [fun x=>(ENNReal.tendsto_ofReal (l x)).liminf_eq] at u
  --> u : ∫⁻ (a : X), ENNReal.ofReal (g a) ∂volume ≤ liminf (fun i => ∫⁻ (a : X), ENNReal.ofReal (f i a) ∂volume) atTop
  have v : ∫⁻ x,ENNReal.ofReal (g x)≤ENNReal.ofReal C := u.trans (liminf_le_of_frequently_le' (.of_forall fun n=>by
    --> n : ℕ  ⊢ ∫⁻ (a : X), ENNReal.ofReal (f n a) ∂volume ≤ ENNReal.ofReal C
    rw [←ofReal_integral_eq_lintegral_ofReal (b n).1 (.of_forall (p n))]; /-> ⊢ ENNReal.ofReal (∫ (x : X), f n x ∂volume) ≤ ENNReal.ofReal C -/ exact ENNReal.ofReal_le_ofReal (b n).2))
  refine ⟨⟨m,(hasFiniteIntegral_iff_ofReal z).2 (v.trans_lt (by simp))⟩,?_⟩
  --> ⊢ ∫ (x : X), g x ≤ C
  rw [integral_eq_lintegral_of_nonneg_ae z m]
  --> ⊢ (∫⁻ (a : X), ENNReal.ofReal (g a)).toReal ≤ C
  exact ENNReal.toReal_le_of_le_ofReal ((integral_nonneg (p 0)).trans (b 0).2) v
def M (ψ:X→ℝ) (y:X→Space) := ∫ x,1/‖y x‖*ψ x^2
section
variable {ψ:X→ℝ} (H:states.IsState ψ)
include H
lemma sm : ContDiff ℝ 1 ψ := H.1.of_le (by simp)
lemma ig {f:X→ℝ} (c:Continuous f) : Integrable fun x=>f x*ψ x^2 := by
  simp only [sq]
  --> ⊢ Integrable (fun x => f x * (ψ x * ψ x)) volume
  exact (c.mul (H.1.continuous.mul H.1.continuous)).integrable_of_hasCompactSupport H.2.1.mul_left.mul_left
lemma hT (i) : Has (fun x=>∑ k,D ψ i k x^2/2) (T ψ i) := by
  refine hs (integrable_finset_sum _ fun k _=>Integrable.div_const ?_ _)
  --> k : Fin 3;  x✝ : k ∈ Finset.univ  ⊢ Integrable (fun x => D ψ i k x ^ 2) volume
  simp only [sq]
  --> ⊢ Integrable (fun x => D ψ i k x * D ψ i k x) volume
  exact ((Dc (sm H) i k).mul (Dc (sm H) i k)).integrable_of_hasCompactSupport (H.2.1.fderiv_apply ℝ (ee i k)).mul_left
lemma ibp {f} (c:ContDiff ℝ 1 f) (i k) : Has (fun x=>D f i k x*ψ x^2/2+f x*ψ x*D ψ i k x) 0 := by
  have s : ContDiff ℝ 1 (f*(ψ*ψ)) := c.mul ((sm H).mul (sm H))
  have u : HasCompactSupport (f*(ψ*ψ)) := H.2.1.mul_left.mul_left
  have v : Integrable (D (f*(ψ*ψ)) i k) := (Dc s i k).integrable_of_hasCompactSupport (u.fderiv_apply ℝ _)
  have w := integral_mul_fderiv_eq_neg_fderiv_mul_of_integrable (μ:=volume) (f:=fun _:X=>(1:ℝ)) (g:=f*(ψ*ψ)) (v:=ee i k) (by simp) (by simp only [one_mul]; exact v) (by simp only [one_mul]; exact s.continuous.integrable_of_hasCompactSupport u) (by simp) (fun x _=>s.differentiable (by simp) x)
  --> w : ∫ (x : X), 1 * (fderiv ℝ (f * (ψ * ψ)) x) (ee i k) = -∫ (x : X), (fderiv ℝ (fun x => 1) x) (ee i k) * (f * (ψ * ψ)) x
  have z : Has _ 0 := ⟨v,by simpa [D] using w⟩
  --> z : Has (D (f * (ψ * ψ)) i k) 0
  convert z.mul (1/2) using 1
  --> ⊢ (fun x => D f i k x * ψ x ^ 2 / 2 + f x * ψ x * D ψ i k x) = fun x => 1 / 2 * D (f * (ψ * ψ)) i k x
  · ext x
    --> x : X  ⊢ D f i k x * ψ x ^ 2 / 2 + f x * ψ x * D ψ i k x = 1 / 2 * D (f * (ψ * ψ)) i k x
    have a := (sm H).differentiable (by simp) x
    --> a : DifferentiableAt ℝ ψ x
    simp [D,fderiv_mul (c.differentiable (by simp) x) (a.mul a),fderiv_mul a a]; /-> ⊢ (fderiv ℝ f x) (ee i k) * ψ x ^ 2 / 2 + f x * ψ x * (fderiv ℝ ψ x) (ee i k) = 2⁻¹ * (f x * (ψ x * (fderiv ℝ ψ x) (ee i k)) + f x * (ψ x * (fderiv ℝ ψ x) (ee i k)) + ψ x * ψ x * (fderiv ℝ f x) (ee i k)) -/ ring
  --> ⊢ 0 = 1 / 2 * 0
  simp
lemma key {i y z f g u v} (cy:Co i y) (cz:Co i z) (p:Prof f g) (o:Prof u v) {a b:ℝ} (ha:0≤a) (hb:0≤b) {w:X→ℝ} (cw:Continuous w)
    (h:∀ x r s,0<r → 0<s → ‖y x‖≤r → ‖z x‖≤ s → a/r+b/s≤w x+f r/r-g r/2+u s/s-v s/2-(f r+u s)^2/2) :
    Integrable (fun x=>a*(1/‖y x‖*ψ x^2)+b*(1/‖z x‖*ψ x^2)) ∧ ∫ x,a*(1/‖y x‖*ψ x^2)+b*(1/‖z x‖*ψ x^2)≤T ψ i+∫ x,w x*ψ x^2 := by
  let G n x := a*(J n (y x)*ψ x^2)+b*(J n (z x)*ψ x^2)
  have gp (n x) : 0≤G n x := by
    have := (Jb n (y x)).1; have := (Jb n (z x)).1; /-> this✝ : 0 ≤ J n (y x);  this : 0 ≤ J n (z x) -/ positivity
  refine fat gp (fun x=>(((Jt _).mul_const _).const_mul _).add (((Jt _).mul_const _).const_mul _)) fun n=>?_
  --> n : ℕ  ⊢ Integrable (G n) volume ∧ ∫ (x : X), G n x ≤ T ψ i + ∫ (x : X), w x * ψ x ^ 2
  have jb := Jb n
  --> jb : ∀ (y : Space), 0 ≤ J n y ∧ J n y ≤ 1 / R (1 / (↑n + 1)) y
  have ep : (0:ℝ)<1/(n+1) := by positivity
  generalize (1:ℝ)/(n+1)=e at ep jb
  --> e : ℝ;  ep : 0 < e;  jb : ∀ (y : Space), 0 ≤ J n y ∧ J n y ≤ 1 / R e y
  have F := fld p ep cy
  --> F : (∀ (k : Fin 3), ContDiff ℝ 1 (FF f e y k)) ∧ ∀ (x : X), 2 * (f (R e (y x)) / R e (y x)) - g (R e (y x)) ≤ ∑ k, D (FF f e y k) i k x
  have U := fld o ep cz
  --> U : (∀ (k : Fin 3), ContDiff ℝ 1 (FF u e z k)) ∧ ∀ (x : X), 2 * (u (R e (z x)) / R e (z x)) - v (R e (z x)) ≤ ∑ k, D (FF u e z k) i k x
  have I := ((hT H i).add (hs (ig H cw))).add (hsum .univ fun k _=>(ibp H (F.1 k) i k).add (ibp H (U.1 k) i k))
  --> I : Has (fun x => ∑ k, D ψ i k x ^ 2 / 2 + w x * ψ x ^ 2 + ∑ i_1, (D (FF f e y i_1) i i_1 x * ψ x ^ 2 / 2 + FF f e y i_1 x * ψ x * D ψ i i_1 x + (D (FF u e z i_1) i i_1 x * ψ x ^ 2 / 2 + FF u e z i_1 x * ψ x * D ψ i i_1 x))) ((T ψ i + ∫ (x : X), w x * ψ x ^ 2) + ∑ i, (0 + 0))
  simp only [add_zero,Finset.sum_const_zero] at I
  --> I : Has … (T ψ i + ∫ (x : X), w x * ψ x ^ 2)
  have m : Measurable (G n) := by
    have := Jm n; have := cy.1.continuous; have := cz.1.continuous; have := H.1.continuous
    --> this✝² : Measurable (J n);  this✝¹ : Continuous y;  this✝ : Continuous z;  this : Continuous ψ
    unfold G; /-> ⊢ Measurable fun x => a * (J n (y x) * ψ x ^ 2) + b * (J n (z x) * ψ x ^ 2) -/ fun_prop
  have fin {K c} (I:Has K c) (l:∀ x,G n x≤K x) : Integrable (G n) ∧ ∫ x,G n x≤c := by
    have := I.1.mono' m.aestronglyMeasurable (.of_forall fun x=>(Real.norm_of_nonneg (gp n x)).trans_le (l x))
    --> this : Integrable (G n) volume
    exact ⟨this,(integral_mono this I.1 l).trans I.2.le⟩
  refine fin I fun x=>?_
  --> x : X
  --> ⊢ G n x ≤ ∑ k, D ψ i k x ^ 2 / 2 + w x * ψ x ^ 2 + ∑ i_1, (D (FF f e y i_1) i i_1 x * ψ x ^ 2 / 2 + FF f e y i_1 x * ψ x * D ψ i i_1 x + (D (FF u e z i_1) i i_1 x * ψ x ^ 2 / 2 + FF u e z i_1 x * ψ x * D ψ i i_1 x))
  have rp := Rp ep (y x); have sp := Rp ep (z x)
  --> rp : 0 < R e (y x);  sp : 0 < R e (z x)
  have N : ∑ k,(FF f e y k x+FF u e z k x)^2≤(f (R e (y x))+u (R e (z x)))^2 := by
    have aux (f u:ℝ) (Y Z:Fin 3→ℝ) (a:0≤f) (b:0≤u) (c:∑ k,Y k^2≤1) (d:∑ k,Z k^2≤1) : ∑ k,(f*Y k+u*Z k)^2≤(f+u)^2 := by
      have e : 0≤f*u*∑ k,(Y k-Z k)^2 := by positivity
      simp only [Fin.sum_univ_three] at c d e ⊢
      --> c : Y 0 ^ 2 + Y 1 ^ 2 + Y 2 ^ 2 ≤ 1;  d : Z 0 ^ 2 + Z 1 ^ 2 + Z 2 ^ 2 ≤ 1
      --> e : 0 ≤ f * u * ((Y 0 - Z 0) ^ 2 + (Y 1 - Z 1) ^ 2 + (Y 2 - Z 2) ^ 2)
      --> ⊢ (f * Y 0 + u * Z 0) ^ 2 + (f * Y 1 + u * Z 1) ^ 2 + (f * Y 2 + u * Z 2) ^ 2 ≤ (f + u) ^ 2
      linear_combination (f*(f+u))*c+(u*(f+u))*d+e
    exact aux _ _ _ _ (p _ rp).2.2.1 (o _ sp).2.2.1 (Ru ep _) (Ru ep _)
  have S : 0≤∑ k,(D ψ i k x+(FF f e y k x+FF u e z k x)*ψ x)^2 := by positivity
  have f2 := F.2 x; have u2 := U.2 x
  --> f2 : 2 * (f (R e (y x)) / R e (y x)) - g (R e (y x)) ≤ ∑ k, D (FF f e y k) i k x
  --> u2 : 2 * (u (R e (z x)) / R e (z x)) - v (R e (z x)) ≤ ∑ k, D (FF u e z k) i k x
  simp only [G,Fin.sum_univ_three] at N S f2 u2 ⊢
  --> N : (FF f e y 0 x + FF u e z 0 x) ^ 2 + (FF f e y 1 x + FF u e z 1 x) ^ 2 + (FF f e y 2 x + FF u e z 2 x) ^ 2 ≤ (f (R e (y x)) + u (R e (z x))) ^ 2
  --> S : 0 ≤ (D ψ i 0 x + (FF f e y 0 x + FF u e z 0 x) * ψ x) ^ 2 + (D ψ i 1 x + (FF f e y 1 x + FF u e z 1 x) * ψ x) ^ 2 + (D ψ i 2 x + (FF f e y 2 x + FF u e z 2 x) * ψ x) ^ 2
  --> f2 : … ≤ D (FF f e y 0) i 0 x + D (FF f e y 1) i 1 x + D (FF f e y 2) i 2 x
  --> u2 : … ≤ D (FF u e z 0) i 0 x + D (FF u e z 1) i 1 x + D (FF u e z 2) i 2 x  ⊢ (long)
  linear_combination S/2+ψ x^2*(N/2+f2/2+u2/2+h x _ _ rp sp (Rn ep _) (Rn ep _)+a*(jb (y x)).2+b*(jb (z x)).2)
lemma hyd {i y} (c:Co i y) (a:ℝ) (h:0<a) : Has (fun x=>1/‖y x‖*ψ x^2) (M ψ y) ∧ a*M ψ y≤T ψ i+a^2/2 := by
  have := key H c c (pc h.le) (pc le_rfl) h.le le_rfl (w:=fun _=>a^2/2) continuous_const (by intros; apply le_of_eq; /-> x✝ : X;  a✝³ : 0 < r✝;  a✝² : 0 < s✝;  a✝¹ : ‖y x✝‖ ≤ r✝;  a✝ : ‖y x✝‖ ≤ s✝  ⊢ a / r✝ + 0 / s✝ = a ^ 2 / 2 + a / r✝ - 0 / 2 + 0 / s✝ - 0 / 2 - (a + 0) ^ 2 / 2 -/ ring)
  --> this : Integrable (fun x => a * (1 / ‖y x‖ * ψ x ^ 2) + 0 * (1 / ‖y x‖ * ψ x ^ 2)) volume ∧ ∫ (x : X), a * (1 / ‖y x‖ * ψ x ^ 2) + 0 * (1 / ‖y x‖ * ψ x ^ 2) ≤ T ψ i + ∫ (x : X), a ^ 2 / 2 * ψ x ^ 2
  simp only [zero_mul,add_zero,integral_const_mul,H.2.2.2,mul_one] at this
  --> this : Integrable (fun x => a * (1 / ‖y x‖ * ψ x ^ 2)) volume ∧ a * ∫ (a : X), 1 / ‖y a‖ * ψ a ^ 2 ≤ T ψ i + a ^ 2 / 2
  exact ⟨hs ((integrable_const_mul_iff h.ne'.isUnit _).1 this.1),this.2⟩
lemma hM {i y} (c:Co i y) : Has (fun x=>1/‖y x‖*ψ x^2) (M ψ y) := (hyd H c 1 one_pos).1
lemma hP : Has (fun x=>∑ i,∑ j∈Finset.Iio i,1/‖x i-x j‖*ψ x^2) (∑ i,∑ j∈Finset.Iio i,M ψ fun x=>x i-x j) :=
  hsum _ fun _ _=>hsum _ fun _ m=>hM H (co2 (Finset.mem_Iio.1 m).ne)
lemma h1 : Has (fun x=>ψ x^2) 1 := ⟨by simpa using ig H (f:=fun _=>1) continuous_const,H.2.2.2⟩
lemma en : states.energy ψ=(∑ i,(T ψ i+(-7)*M ψ (fun x=>x i-A)+(-2)*M ψ (fun x=>x i-B)))+(∑ i,∑ j∈Finset.Iio i,M ψ fun x=>x i-x j)+70/9*1 := by
  refine Eq.trans ?_ (((hsum .univ fun i _=>((hT H i).add ((hM H (co i A)).mul (-7))).add ((hM H (co i B)).mul (-2))).add (hP H)).add ((h1 H).mul (70/9))).2
  --> ⊢ states.energy ψ = ∫ (x : X), (fun x => ∑ i, (∑ k, D ψ i k x ^ 2 / 2 + -7 * (1 / ‖x i - A‖ * ψ x ^ 2) + -2 * (1 / ‖x i - B‖ * ψ x ^ 2)) + ∑ i, ∑ j < i, 1 / ‖x i - x j‖ * ψ x ^ 2 + 70 / 9 * ψ x ^ 2) x
  unfold Particles.energy; congr 1; ext x
  --> x : Fin 7 → Space  ⊢ kinetic states.mass ψ x + states.potential x * ψ x ^ 2 = …
  have : nuclei=[(7,A),(2,B)] := rfl
  simp only [←Finset.sum_mul]
  --> ⊢ … = … + (∑ i, ∑ i_1 < i, 1 / ‖x i - x i_1‖) * ψ x ^ 2 + 70 / 9 * ψ x ^ 2
  simp [states,Particles.restrict,molecule,kinetic,coulomb,this,nuclearRepulsion,AB,D,ee,Fin.sum_univ_seven]
  ring
lemma one (F:Facts) (i) : 7*M ψ (fun x=>x i-A)+2*M ψ (fun x=>x i-B)≤T ψ i+(19.97*1+6*∫ x,W ‖x i-A‖*ψ x^2) := by
  have c : Continuous fun x:X=>W ‖x i-A‖ := by unfold W; /-> ⊢ Continuous fun x => max (t - t ^ 2 * ‖x i - A‖) (-t) -/ fun_prop
  rw [←(((hM H (co i A)).mul 7).add ((hM H (co i B)).mul 2)).2,←(((h1 H).mul 19.97).add ((hs (ig H c)).mul 6)).2]
  --> ⊢ ∫ (x : X), (fun x => 7 * (1 / ‖x i - A‖ * ψ x ^ 2) + 2 * (1 / ‖x i - B‖ * ψ x ^ 2)) x ≤ T ψ i + ∫ (x : X), (fun x => 19.97 * ψ x ^ 2 + 6 * (W ‖x i - A‖ * ψ x ^ 2)) x
  refine (key H (co i A) (co i B) (pk 7) (pk 2) (a:=7) (b:=2) (by simp) (by simp) (w:=fun x=>19.97+6*W ‖x i-A‖) (by fun_prop) ?_).2.trans (by simp only [add_mul,mul_assoc,le_refl])
  --> ⊢ ∀ (x : X) (r s : ℝ), 0 < r → 0 < s → ‖x i - A‖ ≤ r → ‖x i - B‖ ≤ s → 7 / r + 2 / s ≤ 19.97 + 6 * W ‖x i - A‖ + ↑7 / den 7 r / r - ↑7 * (d 7 r / den 7 r ^ 2) / 2 + ↑2 / den 2 s / s - ↑2 * (d 2 s / den 2 s ^ 2) / 2 - (↑7 / den 7 r + ↑2 / den 2 s) ^ 2 / 2
  intro x r s rp sp hr hs
  --> x : X;  r s : ℝ;  rp : 0 < r;  sp : 0 < s;  hr : ‖x i - A‖ ≤ r;  hs : ‖x i - B‖ ≤ s
  obtain ⟨k,k1,k2,k3,k4⟩ := cell rp
  --> k : ℕ;  k1 : k < 8001;  k2 : k < 8000 → r ≤ (↑k + 1) / 500;  k3 : ww k ≤ W r
  --> k4 : ∀ (k_1 : ℕ), ↑k_1 / den k_1 r ≤ ff k_1 k ∧ ↑k_1 / r - ↑k_1 / den k_1 r / r + ↑k_1 * (d k_1 r / den k_1 r ^ 2) / 2 ≤ ll k_1 k
  obtain ⟨l,l1,l2,_,l4⟩ := cell sp
  --> l : ℕ;  l1 : l < 8001;  l2 : l < 8000 → s ≤ (↑l + 1) / 500;  left✝ : ww l ≤ W s
  --> l4 : ∀ (k : ℕ), ↑k / den k s ≤ ff k l ∧ ↑k / s - ↑k / den k s / s + ↑k * (d k s / den k s ^ 2) / 2 ≤ ll k l
  have tri := dist_triangle_left A B (x i)
  --> tri : dist A B ≤ dist (x i) A + dist (x i) B
  simp only [dist_eq_norm,AB] at tri
  --> tri : 1.8 ≤ ‖x i - A‖ + ‖x i - B‖
  rcases F.1 k (by simpa using k1) l (by simpa using l1) with h|h
  --> h : k + l < 898
  · have := k2 (by omega); have := l2 (by omega)
    --> this✝ : r ≤ (↑k + 1) / 500;  this : s ≤ (↑l + 1) / 500
    rify at h; /-> h : ↑k + ↑l < 898 -/ linarith
  --> h : (ff 7 k + ff 2 l) ^ 2 / 2 + ll 7 k + ll 2 l ≤ 19.97 + 6 * ww k
  obtain ⟨a,b⟩ := k4 7
  --> a : ↑7 / den 7 r ≤ ff 7 k;  b : ↑7 / r - ↑7 / den 7 r / r + ↑7 * (d 7 r / den 7 r ^ 2) / 2 ≤ ll 7 k
  obtain ⟨u,v⟩ := l4 2
  --> u : ↑2 / den 2 s ≤ ff 2 l;  v : ↑2 / s - ↑2 / den 2 s / s + ↑2 * (d 2 s / den 2 s ^ 2) / 2 ≤ ll 2 l
  have := (ps 7 rp.le).2.2; have := (ps 2 sp.le).2.2
  --> this✝ : 0 < den 7 r;  this : 0 < den 2 s
  have w := pow_le_pow_left₀ (by positivity) (add_le_add a u) 2
  --> w : (↑7 / den 7 r + ↑2 / den 2 s) ^ 2 ≤ (ff 7 k + ff 2 l) ^ 2
  push_cast at *
  --> a : 7 / den 7 r ≤ ff 7 k;  b : 7 / r - 7 / den 7 r / r + 7 * (d 7 r / den 7 r ^ 2) / 2 ≤ ll 7 k
  --> u : 2 / den 2 s ≤ ff 2 l;  v : 2 / s - 2 / den 2 s / s + 2 * (d 2 s / den 2 s ^ 2) / 2 ≤ ll 2 l
  --> w : (7 / den 7 r + 2 / den 2 s) ^ 2 ≤ (ff 7 k + ff 2 l) ^ 2
  --> ⊢ 7 / r + 2 / s ≤ 19.97 + 6 * W ‖x i - A‖ + 7 / den 7 r / r - 7 * (d 7 r / den 7 r ^ 2) / 2 + 2 / den 2 s / s - 2 * (d 2 s / den 2 s ^ 2) / 2 - (7 / den 7 r + 2 / den 2 s) ^ 2 / 2
  linarith [Wm hr]
omit H in
lemma cnt (f:Fin 7→ℝ) : ∑ i,∑ j∈Finset.Iio i,(f i+f j)=6*∑ i,f i := by
  simp only [←Finset.filter_gt_eq_Iio,Finset.sum_filter,Fin.sum_univ_seven]; simp; /-> ⊢ f 1 + f 0 + (f 2 + f 0 + (f 2 + f 1)) + (f 3 + f 0 + (f 3 + f 1) + (f 3 + f 2)) + (f 4 + f 0 + (f 4 + f 1) + (f 4 + f 2) + (f 4 + f 3)) + (f 5 + f 0 + (f 5 + f 1) + (f 5 + f 2) + (f 5 + f 3) + (f 5 + f 4)) + (f 6 + f 0 + (f 6 + f 1) + (f 6 + f 2) + (f 6 + f 3) + (f 6 + f 4) + (f 6 + f 5)) = 6 * (f 0 + f 1 + f 2 + f 3 + f 4 + f 5 + f 6) -/ ring
lemma pair {i j:Fin 7} (h:j≠i) : (∫ x,W ‖x i-A‖*ψ x^2)+(∫ x,W ‖x j-A‖*ψ x^2)≤M ψ fun x=>x i-x j := by
  have c (i) := ig H (f:=fun x=>W ‖x i-A‖) (by unfold W; /-> h : j ≠ i✝  ⊢ Continuous fun x => max (t - t ^ 2 * ‖x i - A‖) (-t) -/ fun_prop)
  --> c : ∀ (i : Fin 7), Integrable (fun x => W ‖x i - A‖ * ψ x ^ 2) volume
  rw [←integral_add (c i) (c j)]
  --> ⊢ ∫ (a : X), W ‖a i - A‖ * ψ a ^ 2 + W ‖a j - A‖ * ψ a ^ 2 ≤ M ψ fun x => x i - x j
  refine integral_mono_ae ((c i).add (c j)) (hM H (co2 h)).1 ?_
  --> ⊢ (fun a => …) ≤ᵐ[volume] fun x => 1 / ‖(fun x => x i - x j) x‖ * ψ x ^ 2
  let L : X→ₗ[ℝ]Space := (LinearMap.proj i : X→ₗ[ℝ]Space)-(LinearMap.proj j : X→ₗ[ℝ]Space)
  have z := Measure.addHaar_submodule volume L.ker (by
    --> ⊢ L.ker ≠ ⊤
    intro e
    --> e : L.ker = ⊤  ⊢ False
    have : ee i 0∈L.ker := by rw [e]; /-> ⊢ ee i 0 ∈ ⊤ -/ trivial
    simp [L,ee,h] at this)
  --> z : volume ↑L.ker = 0
  filter_upwards [measure_eq_zero_iff_ae_notMem.1 z] with x hx
  --> x : X;  hx : x ∉ ↑L.ker  ⊢ W ‖x i - A‖ * ψ x ^ 2 + W ‖x j - A‖ * ψ x ^ 2 ≤ 1 / ‖x i - x j‖ * ψ x ^ 2
  have p : 0<‖x i-x j‖ := norm_pos_iff.2 hx
  rw [←add_mul]; gcongr
  --> ⊢ W ‖x i - A‖ + W ‖x j - A‖ ≤ 1 / ‖x i - x j‖
  have tri := dist_triangle_right (x i) (x j) A
  --> tri : dist (x i) (x j) ≤ dist (x i) A + dist (x j) A
  simp only [dist_eq_norm] at tri
  --> tri : ‖x i - x j‖ ≤ ‖x i - A‖ + ‖x j - A‖
  have a : 2*t-t^2*‖x i-x j‖≤1/‖x i-x j‖ := by rw [le_div_iff₀ p]; /-> ⊢ (2 * t - t ^ 2 * ‖x i - x j‖) * ‖x i - x j‖ ≤ 1 -/ nlinarith [sq_nonneg (t*‖x i-x j‖-1)]
  have b (i) : 0≤t^2*‖x i-A‖ := by positivity
  simp only [W,max_def]
  --> ⊢ ((if t - t ^ 2 * ‖x i - A‖ ≤ -t then -t else t - t ^ 2 * ‖x i - A‖) + if t - t ^ 2 * ‖x j - A‖ ≤ -t then -t else t - t ^ 2 * ‖x j - A‖) ≤ 1 / ‖x i - x j‖
  split_ifs <;> linarith [tp,b i,b j,one_div_pos.2 p,mul_le_mul_of_nonneg_left tri (sq_nonneg t)]
lemma low (F:Facts) : -132.0123≤ states.energy ψ := by
  have a := Finset.sum_le_sum (s:=.univ) fun i _=>one H F i
  --> a : ∑ i, ((7 * M ψ fun x => x i - A) + 2 * M ψ fun x => x i - B) ≤ ∑ i, (T ψ i + (19.97 * 1 + 6 * ∫ (x : X), W ‖x i - A‖ * ψ x ^ 2))
  have b := Finset.sum_le_sum (s:=.univ) fun (i:Fin 7) _=>Finset.sum_le_sum (s:=.Iio i) fun j m=>pair H (Finset.mem_Iio.1 m).ne
  --> b : ∑ i, ∑ i_1 < i, ((∫ (x : X), W ‖x i - A‖ * ψ x ^ 2) + ∫ (x : X), W ‖x i_1 - A‖ * ψ x ^ 2) ≤ ∑ i, ∑ i_1 < i, M ψ fun x => x i - x i_1
  rw [cnt] at b
  --> b : 6 * ∑ i, ∫ (x : X), W ‖x i - A‖ * ψ x ^ 2 ≤ ∑ i, ∑ i_1 < i, M ψ fun x => x i - x i_1
  rw [en H]; simp only [Fin.sum_univ_seven] at *; linarith
lemma coer : ∑ i,T ψ i≤2*states.energy ψ+2000 := by
  have a (A) := Finset.sum_le_sum (s:=.univ) fun i _=>(hyd H (co i A) 18 (by simp)).2
  --> a : ∀ (A : Space), (∑ i, 18 * M ψ fun x => x i - A) ≤ ∑ i, (T ψ i + 18 ^ 2 / 2)
  have b : 0≤∑ i,∑ j∈Finset.Iio i,M ψ fun x=>x i-x j := by unfold M; /-> ⊢ 0 ≤ ∑ i, ∑ j < i, ∫ (x : X), 1 / ‖(fun x => x i - x j) x‖ * ψ x ^ 2 -/ positivity
  rw [en H]; simp only [Fin.sum_univ_seven] at *; linarith [a A,a B]
lemma upp : states.energy ψ≤7.77779+6000000*∑ i,T ψ i := by
  have p (i) : 0≤T ψ i := by unfold T; /-> ⊢ 0 ≤ ∫ (x : X), ∑ k, D ψ i k x ^ 2 / 2 -/ positivity
  have a (A) : 0≤∑ i,M ψ fun x=>x i-A := by unfold M; /-> ⊢ 0 ≤ ∑ i, ∫ (x : X), 1 / ‖(fun x => x i - A) x‖ * ψ x ^ 2 -/ positivity
  have b : (∑ i,∑ j∈Finset.Iio i,M ψ fun x=>x i-x j)≤6*∑ i,(950000*T ψ i+0.00000028) := by
    rw [←cnt]; gcongr with i _ j m
    --> i : Fin 7;  a✝ : i ∈ Finset.univ;  j : Fin 7;  m : j ∈ Finset.Iio i
    --> ⊢ (M ψ fun x => x i - x j) ≤ 950000 * T ψ i + 28e-8 + (950000 * T ψ j + 28e-8)
    linarith [p i,p j,(hyd H (co2 (Finset.mem_Iio.1 m).ne) 0.0000011 (by norm_num)).2]
  have c := Finset.sum_nonneg (s:=.univ) fun i _=>p i
  --> c : 0 ≤ ∑ i, T ψ i
  rw [en H]; simp only [Fin.sum_univ_seven] at *; /-> a : ∀ (A : Space), 0 ≤ ((((((M ψ fun x => x 0 - A) + M ψ fun x => x 1 - A) + M ψ fun x => x 2 - A) + M ψ fun x => x 3 - A) + M ψ fun x => x 4 - A) + M ψ fun x => x 5 - A) + M ψ fun x => x 6 - A;  c : 0 ≤ T ψ 0 + T ψ 1 + T ψ 2 + T ψ 3 + T ψ 4 + T ψ 5 + T ψ 6  ⊢ (long) -/ linarith [a A,a B]
def sc (l:ℝ) (f:X→ℝ) (x:X) := √(l^Module.finrank ℝ X)*f (l•x)
lemma scale {l:ℝ} (p:0<l) : states.IsState (sc l ψ) ∧ ∀ i,T (sc l ψ) i=l^2*T ψ i := by
  have I (f:X→ℝ) : ∫ x,√(l^Module.finrank ℝ X)^2*f (l•x)=∫ x,f x := by
    rw [integral_const_mul,Measure.integral_comp_smul,Real.sq_sqrt (by positivity),abs_of_pos (by positivity),smul_eq_mul]; /-> ⊢ l ^ Module.finrank ℝ X * ((l ^ Module.finrank ℝ X)⁻¹ * ∫ (x : X), f x) = ∫ (x : X), f x -/ field_simp
  unfold sc
  --> ⊢ (states.IsState fun x => √(l ^ Module.finrank ℝ X) * ψ (l • x)) ∧ ∀ (i : Fin 7), T (fun x => √(l ^ Module.finrank ℝ X) * ψ (l • x)) i = l ^ 2 * T ψ i
  generalize √(l^Module.finrank ℝ X)=k at I
  --> k : ℝ;  I : ∀ (f : X → ℝ), ∫ (x : X), k ^ 2 * f (l • x) = ∫ (x : X), f x
  --> ⊢ (states.IsState fun x => k * ψ (l • x)) ∧ ∀ (i : Fin 7), T (fun x => k * ψ (l • x)) i = l ^ 2 * T ψ i
  have s := (sm H).differentiable (by simp)
  --> s : Differentiable ℝ ψ
  obtain ⟨a,b,⟨c,d,e,f⟩,g⟩ := H
  --> a : ContDiff ℝ (↑⊤) ψ;  b : HasCompactSupport ψ;  g : ∫ (x : Fin 7 → Space), ψ x ^ 2 = 1
  --> c : (molecule 7 5 nuclei).Allowed ψ;  d : PureSpin 5 ψ;  e : HasAxialMomentum 0 ψ
  --> f : HasSign (fun r => !₂[r.ofLp 0, -r.ofLp 1, r.ofLp 2]) 1 ψ
  refine ⟨⟨by fun_prop,(b.comp_smul p.ne').mul_left,⟨?_,?_,?_,?_⟩,?_⟩,?_⟩
  --> ⊢ (molecule 7 5 nuclei).Allowed fun x => k * ψ (l • x)
  · intro i j u v x
    --> i j : Fin 7;  u : i ≠ j;  v : ↑i < 5 ↔ ↑j < 5;  x : Fin 7 → Space
    --> ⊢ (fun x => k * ψ (l • x)) (x ∘ ⇑(Equiv.swap i j)) = -(fun x => k * ψ (l • x)) x
    exact (congrArg (k*·) (c i j u v (l•x))).trans (mul_neg _ _)
  --> ⊢ PureSpin 5 fun x => k * ψ (l • x)
  · intro j u x
    --> j : Fin 7;  u : 5 ≤ ↑j;  x : Fin 7 → Space
    --> ⊢ (fun x => k * ψ (l • x)) x = ∑ i with ↑i < 5, (fun x => k * ψ (l • x)) (x ∘ ⇑(Equiv.swap i j))
    exact (congrArg (k*·) (d j u (l•x))).trans (Finset.mul_sum _ _ _)
  --> ⊢ HasAxialMomentum 0 fun x => k * ψ (l • x)
  · intro θ x
    --> θ : ℝ;  x : Fin 7 → Space
    --> ⊢ (fun x => k * ψ (l • x)) (rotateAboutZ θ ∘ x) + (fun x => k * ψ (l • x)) (rotateAboutZ (-θ) ∘ x) = 2 * Real.cos (↑0 * θ) * (fun x => k * ψ (l • x)) x
    have r (θ) : l•(rotateAboutZ θ∘x)=rotateAboutZ θ∘(l•x) := by
      ext i j; /-> i : Fin 7;  j : Fin 3  ⊢ ((l • rotateAboutZ θ ∘ x) i).ofLp j = ((rotateAboutZ θ ∘ (l • x)) i).ofLp j -/ fin_cases j <;> simp [rotateAboutZ] <;> ring
    simp only [r]; /-> ⊢ k * ψ (rotateAboutZ θ ∘ (l • x)) + k * ψ (rotateAboutZ (-θ) ∘ (l • x)) = 2 * Real.cos (↑0 * θ) * (k * ψ (l • x)) -/ linear_combination k*e θ (l•x)
  --> ⊢ HasSign (fun r => !₂[r.ofLp 0, -r.ofLp 1, r.ofLp 2]) 1 fun x => k * ψ (l • x)
  · intro x
    --> x : Fin 7 → Space
    --> ⊢ (fun x => k * ψ (l • x)) ((fun r => !₂[r.ofLp 0, -r.ofLp 1, r.ofLp 2]) ∘ x) = 1 * (fun x => k * ψ (l • x)) x
    have := f (l•x)
    --> this : ψ ((fun r => !₂[r.ofLp 0, -r.ofLp 1, r.ofLp 2]) ∘ (l • x)) = 1 * ψ (l • x)
    simp only [one_mul] at this ⊢
    --> this : ψ ((fun r => !₂[r.ofLp 0, -r.ofLp 1, r.ofLp 2]) ∘ (l • x)) = ψ (l • x)
    --> ⊢ k * ψ (l • (fun r => !₂[r.ofLp 0, -r.ofLp 1, r.ofLp 2]) ∘ x) = k * ψ (l • x)
    rw [←this]; congr 2; ext i j; /-> i : Fin 7;  j : Fin 3  ⊢ (… i).ofLp j = (((fun r => !₂[r.ofLp 0, -r.ofLp 1, r.ofLp 2]) ∘ (l • x)) i).ofLp j -/ fin_cases j <;> simp
  --> ⊢ ∫ (x : Fin 7 → Space), (fun x => k * ψ (l • x)) x ^ 2 = 1
  · simp only [mul_pow]; /-> ⊢ ∫ (x : Fin 7 → Space), k ^ 2 * ψ (l • x) ^ 2 = 1 -/ exact (I fun x=>ψ x^2).trans g
  --> ⊢ ∀ (i : Fin 7), T (fun x => k * ψ (l • x)) i = l ^ 2 * T ψ i
  intro i
  --> i : Fin 7
  unfold T
  --> ⊢ ∫ (x : X), ∑ k_1, D (fun x => k * ψ (l • x)) i k_1 x ^ 2 / 2 = l ^ 2 * ∫ (x : X), ∑ k, D ψ i k x ^ 2 / 2
  rw [←I (fun x=>∑ k,D ψ i k x^2/2),←integral_const_mul]; congr 1; ext x
  --> x : X
  --> ⊢ ∑ k_1, D (fun x => k * ψ (l • x)) i k_1 x ^ 2 / 2 = l ^ 2 * (k ^ 2 * ∑ k, D ψ i k (l • x) ^ 2 / 2)
  have u : HasFDerivAt (fun x=>k*ψ (l•x)) _ x := ((s (l•x)).hasFDerivAt.comp x ((hasFDerivAt_id (𝕜:=ℝ) x).const_smul l)).const_mul k
  --> u : HasFDerivAt (fun x => k * ψ (l • x)) (k • fderiv ℝ ψ (l • x) ∘SL (l • ContinuousLinearMap.id ℝ X)) x
  simp [D,u.fderiv,Fin.sum_univ_three]; /-> ⊢ (k * (l * (fderiv ℝ ψ (l • x)) (ee i 0))) ^ 2 / 2 + (k * (l * (fderiv ℝ ψ (l • x)) (ee i 1))) ^ 2 / 2 + (k * (l * (fderiv ℝ ψ (l • x)) (ee i 2))) ^ 2 / 2 = l ^ 2 * (k ^ 2 * ((fderiv ℝ ψ (l • x)) (ee i 0) ^ 2 / 2 + (fderiv ℝ ψ (l • x)) (ee i 1) ^ 2 / 2 + (fderiv ℝ ψ (l • x)) (ee i 2) ^ 2 / 2)) -/ ring
end
def SS := {E | ∃ ψ:Fin 4→X→ℝ,∀ c:Fin 4→ℝ,∑ a,c a^2=1 → states.IsState (∑ a,c a•ψ a) ∧ states.energy (∑ a,c a•ψ a)≤E}
theorem main : Facts → Claim (-132.0123) ∧ ¬Claim (7.7779) := by
  intro F
  --> F : Facts
  unfold Claim
  --> ⊢ -132.0123 ≤ quantity ∧ ¬7.7779 ≤ quantity
  rw [show quantity=sInf SS from rfl]
  --> ⊢ -132.0123 ≤ sInf SS ∧ ¬7.7779 ≤ sInf SS
  rcases SS.eq_empty_or_nonempty with h|h
  --> h : SS = ∅
  · rw [h]; /-> ⊢ -132.0123 ≤ sInf ∅ ∧ ¬7.7779 ≤ sInf ∅ -/ norm_num
  --> h : SS.Nonempty
  have b : ∀ E∈SS,-132.0123≤E := by
    rintro E ⟨ψ,h⟩
    --> E : ℝ;  ψ : Fin 4 → X → ℝ
    --> h : ∀ (c : Fin 4 → ℝ), ∑ a, c a ^ 2 = 1 → states.IsState (∑ a, c a • ψ a) ∧ states.energy (∑ a, c a • ψ a) ≤ E
    have := h ![1,0,0,0] (by simp [Fin.sum_univ_four])
    --> this : states.IsState (∑ a, ![1, 0, 0, 0] a • ψ a) ∧ states.energy (∑ a, ![1, 0, 0, 0] a • ψ a) ≤ E
    exact (low this.1 F).trans this.2
  refine ⟨le_csInf h b,not_le.2 (lt_of_le_of_lt (csInf_le ⟨_,b⟩ (?_:(7.7778:ℝ)∈SS)) (by norm_num))⟩
  --> ⊢ 7.7778 ∈ SS
  obtain ⟨E,ψ,h⟩ := h
  --> E : ℝ;  ψ : Fin 4 → X → ℝ
  --> h : ∀ (c : Fin 4 → ℝ), ∑ a, c a ^ 2 = 1 → states.IsState (∑ a, c a • ψ a) ∧ states.energy (∑ a, c a • ψ a) ≤ E
  obtain ⟨l,p,u⟩ := exists_pos_mul_lt (show (0:ℝ)<1/10^13 by norm_num) (2*E+2000)
  --> l : ℝ;  p : 0 < l;  u : (2 * E + 2000) * l < 1 / 10 ^ 13
  refine ⟨fun a=>sc √l (ψ a),fun c hc=>?_⟩
  --> c : Fin 4 → ℝ;  hc : ∑ a, c a ^ 2 = 1
  --> ⊢ states.IsState (∑ a, c a • (fun a => sc (√l) (ψ a)) a) ∧ states.energy (∑ a, c a • (fun a => sc (√l) (ψ a)) a) ≤ 7.7778
  obtain ⟨H,e⟩ := h c hc
  --> H : states.IsState (∑ a, c a • ψ a);  e : states.energy (∑ a, c a • ψ a) ≤ E
  have : ∑ a,c a•sc √l (ψ a)=sc √l (∑ a,c a•ψ a) := by
    ext x; simp [sc,Fin.sum_univ_four]; /-> x : X  ⊢ c 0 * (√(√l ^ Module.finrank ℝ X) * ψ 0 (√l • x)) + c 1 * (√(√l ^ Module.finrank ℝ X) * ψ 1 (√l • x)) + c 2 * (√(√l ^ Module.finrank ℝ X) * ψ 2 (√l • x)) + c 3 * (√(√l ^ Module.finrank ℝ X) * ψ 3 (√l • x)) = √(√l ^ Module.finrank ℝ X) * (c 0 * ψ 0 (√l • x) + c 1 * ψ 1 (√l • x) + c 2 * ψ 2 (√l • x) + c 3 * ψ 3 (√l • x)) -/ ring
  rw [this]
  --> ⊢ states.IsState (sc (√l) (∑ a, c a • ψ a)) ∧ states.energy (sc (√l) (∑ a, c a • ψ a)) ≤ 7.7778
  obtain ⟨v,w⟩ := scale H (Real.sqrt_pos.2 p)
  --> v : states.IsState (sc (√l) (∑ a, c a • ψ a))
  --> w : ∀ (i : Fin 7), T (sc (√l) (∑ a, c a • ψ a)) i = √l ^ 2 * T (∑ a, c a • ψ a) i
  have z := upp v
  --> z : states.energy (sc (√l) (∑ a, c a • ψ a)) ≤ 7.77779 + 6000000 * ∑ i, T (sc (√l) (∑ a, c a • ψ a)) i
  simp only [w,←Finset.mul_sum,Real.sq_sqrt p.le] at z
  --> z : states.energy (sc (√l) (∑ a, c a • ψ a)) ≤ 7.77779 + 6000000 * (l * ∑ i, T (∑ a, c a • ψ a) i)
  exact ⟨v,by nlinarith [coer H]⟩
end
```
